# MgSiNH₅: total scattering: bounds proved in Lean

## Problem

I want rigorous lower and upper bounds on the total X-ray scattering intensity, averaged over orientations, in the ground state of the molecule MgSiNH₅ (SMILES N[SiH2][MgH]). That is the mean of Σ sin(q rᵢⱼ)/(q rᵢⱼ) over all i and j, where each term with i = j counts as 1 and q = 0.74 bohr⁻¹. The Hamiltonian is the nonrelativistic Coulomb one, with fixed point nuclei, whose positions the Lean file below gives in bohr. If the lowest level is degenerate, I want the least value over its real wave functions.

## Result

The exact value is between 0 and 1444.000000001.

## The claim in Lean 4

```lean
import Mathlib

open MeasureTheory

abbrev Space := EuclideanSpace ℝ (Fin 3)

/-- `N` quantum particles: their masses, their potential energy, and a condition on their wave function. -/
structure Particles (N : ℕ) where
  mass : Fin N → ℝ
  potential : (Fin N → Space) → ℝ
  Allowed : ((Fin N → Space) → ℝ) → Prop

def Particles.IsState {N : ℕ} (S : Particles N) (ψ : (Fin N → Space) → ℝ) : Prop :=
  ContDiff ℝ (⊤ : ℕ∞) ψ ∧ HasCompactSupport ψ ∧ S.Allowed ψ ∧ ∫ x, ψ x ^ 2 = 1

noncomputable def kinetic {N : ℕ} (mass : Fin N → ℝ) (ψ : (Fin N → Space) → ℝ)
    (x : Fin N → Space) : ℝ :=
  ∑ i, ∑ k, fderiv ℝ ψ x (Pi.single i (EuclideanSpace.single k 1)) ^ 2 / (2 * mass i)

noncomputable def Particles.energy {N : ℕ} (S : Particles N) (ψ : (Fin N → Space) → ℝ) : ℝ :=
  ∫ x, (kinetic S.mass ψ x + S.potential x * ψ x ^ 2)

noncomputable def Particles.groundEnergy {N : ℕ} (S : Particles N) : ℝ :=
  sInf (S.energy '' {ψ | S.IsState ψ})

/-- The Pauli principle for electrons, of which the first `up` have spin up and the rest spin down. -/
def Pauli {N : ℕ} (up : ℕ) (ψ : (Fin N → Space) → ℝ) : Prop :=
  ∀ i j : Fin N, i ≠ j → (i.val < up ↔ j.val < up) → ∀ x, ψ (x ∘ Equiv.swap i j) = -ψ x

/-- The Coulomb energy of electrons at `x`, among nuclei given as (charge, position). -/
noncomputable def coulomb {N : ℕ} (nuclei : List (ℝ × Space)) (x : Fin N → Space) : ℝ :=
  ∑ i, ((∑ j ∈ Finset.Iio i, 1 / ‖x i - x j‖) - (nuclei.map fun n => n.1 / ‖x i - n.2‖).sum)

/-- The Coulomb repulsion of the nuclei, with each pair counted once. -/
noncomputable def nuclearRepulsion : List (ℝ × Space) → ℝ
  | [] => 0
  | n :: rest => (rest.map fun m => n.1 * m.1 / ‖n.2 - m.2‖).sum + nuclearRepulsion rest

/-- `N` electrons, `up` of them with spin up, among fixed nuclei. -/
noncomputable def molecule (N up : ℕ) (nuclei : List (ℝ × Space)) : Particles N where
  mass _ := 1
  potential x := coulomb nuclei x + nuclearRepulsion nuclei
  Allowed := Pauli up

/-- The same particles, with a further condition on their wave function. -/
def Particles.restrict {N : ℕ} (S : Particles N) (P : ((Fin N → Space) → ℝ) → Prop) : Particles N :=
  { S with Allowed := fun ψ => S.Allowed ψ ∧ P ψ }

/-- The same particles, with `V` added to their potential energy. -/
def Particles.perturb {N : ℕ} (S : Particles N) (V : (Fin N → Space) → ℝ) : Particles N :=
  { S with potential := fun x => S.potential x + V x }

/-- The energy levels, by the min-max principle. They are counted from 0, with multiplicity. -/
noncomputable def Particles.level {N : ℕ} (S : Particles N) (k : ℕ) : ℝ :=
  sInf {E | ∃ ψ : Fin (k + 1) → (Fin N → Space) → ℝ, ∀ c : Fin (k + 1) → ℝ, ∑ a, c a ^ 2 = 1 →
    S.IsState (∑ a, c a • ψ a) ∧ S.energy (∑ a, c a • ψ a) ≤ E}

noncomputable def mean {N : ℕ} (f ψ : (Fin N → Space) → ℝ) : ℝ :=
  ∫ x, f x * ψ x ^ 2

/-- The value of `A` in the ground state, or its least value if there are several: the lower limit of
`A ψ` as the energy of `ψ` tends to the lowest. -/
noncomputable def Particles.groundValue {N : ℕ} (S : Particles N) (A : ((Fin N → Space) → ℝ) → ℝ) : ℝ :=
  sSup {a | ∃ ε > 0, ∀ ψ, S.IsState ψ → S.energy ψ ≤ S.groundEnergy + ε → a ≤ A ψ}

noncomputable def nuclei : List (ℝ × Space) :=
  [(7, !₂[-0.141, -2.153, 1.689]), (14, !₂[0.04, 1.169, 1.455]), (12, !₂[-0.065, 0.209, -3.09]),
   (1, !₂[1.367, -3.096, 0.976]), (1, !₂[-0.498, -2.879, 3.422]), (1, !₂[-2.129, 1.896, 3.087]),
   (1, !₂[2.236, 2.086, 3.004]), (1, !₂[0.24, -1.811, -5.604])]

noncomputable def quantity : ℝ :=
  (molecule 38 19 nuclei).groundValue (mean fun x => ∑ i, ∑ j, Real.sinc (0.74 * ‖x i - x j‖))

def Claim (bound : ℝ) : Prop :=
  bound ≤ quantity
```

No numerical facts are assumed, so `Facts` below is just `True`.

## Proof

Comments that start with `-->` or `/->` are Lean's own output: what is new in the first goal and its hypotheses before the next tactic, apart from very long entries. In them, … is a subterm that hasn't changed since that goal or hypothesis was last shown.

```lean
section
open Real Set
lemma bc {X} [MeasurableSpace X] {m : Measure X} {f g : X → ℝ} (h : Integrable f m) (k : Measurable g) : Integrable (fun x => f x * cos (g x)) m :=
  h.mul_bdd (c:=1) k.cos.aestronglyMeasurable (.of_forall fun _ => abs_cos_le_one _)
lemma ang (a : ℝ) : ∫ t in Ioo (-π) π, max (sin t) 0 * cos (a*cos t) = 2*sinc a := …  -- left out, as it's proved elsewhere
lemma pol (f : ℝ×ℝ → ℝ) (g h : ℝ → ℝ) (e : ∀ r>0, ∀ t, r*f (r*cos t,r*sin t)=g r*h t) :
    ∫ p, f p = (∫ r in Ioi 0,g r)*∫ t in Ioo (-π) π,h t := by
  rw [← integral_comp_polarCoord_symm, ← setIntegral_prod_mul]
  --> ⊢ ∫ (p : ℝ × ℝ) in polarCoord.target, p.1 • f (↑polarCoord.symm p) = ∫ (z : ℝ × ℝ) in Ioi 0 ×ˢ Ioo (-π) π, g z.1 * h z.2 ∂volume.prod volume
  exact setIntegral_congr_fun polarCoord.open_target.measurableSet fun p k => e _ k.1 _
lemma py (r t : ℝ) : (r*cos t)^2+(r*sin t)^2=r^2 := by
  linear_combination r^2*cos_sq_add_sin_sq t
noncomputable def K (a z s : ℝ) := exp (-(z^2+s))*cos (a*z/√(z^2+s))
lemma g1 : Integrable fun x : ℝ => exp (-x^2) := by simpa using integrable_exp_neg_mul_sq one_pos
lemma cyl : ∃ C, ∀ a, ∫ p : ℝ×ℝ×ℝ, K a p.1 (p.2.1^2+p.2.2^2) = C*sinc a := by
  refine ⟨(∫ r in Ioi (0:ℝ), r^2*exp (-r^2))*2*∫ t in Ioo (-π) π,(1:ℝ), fun a => ?_⟩
  --> a : ℝ  ⊢ … = ((∫ (r : ℝ) in Ioi 0, r ^ 2 * rexp (-r ^ 2)) * 2 * ∫ (t : ℝ) in Ioo (-π) π, 1) * sinc a
  have A (z) : ∫ p : ℝ×ℝ, K a z (p.1^2+p.2^2) = (∫ r,max r 0*K a z (r^2))*∫ t in Ioo (-π) π,(1:ℝ) := by
    rw [pol _ (fun r => max r 0*K a z (r^2)) (fun _ => 1) (fun r h t => by simp [py,h.le]), setIntegral_eq_integral_of_forall_compl_eq_zero]
    --> ⊢ ∀ x ∉ Ioi 0, max x 0 * K a z (x ^ 2) = 0
    intro r h
    --> r : ℝ;  h : r ∉ Ioi 0  ⊢ max r 0 * K a z (r ^ 2) = 0
    simp [show r≤0 from not_lt.1 h]
  have B := pol (fun p => max p.2 0*K a p.1 (p.2^2)) (fun r => r^2*exp (-r^2)) (fun t => max (sin t) 0*cos (a*cos t)) (by
    --> ⊢ ∀ r > 0, ∀ (t : ℝ), r * (max (r * cos t, r * sin t).2 0 * K a (r * cos t, r * sin t).1 ((r * cos t, r * sin t).2 ^ 2)) = r ^ 2 * rexp (-r ^ 2) * (max (sin t) 0 * cos (a * cos t))
    intro r h t
    --> r : ℝ;  h : r > 0;  t : ℝ
    have : max (r*sin t) 0=r*max (sin t) 0 := by simp [mul_max_of_nonneg _ _ h.le]
    simp only [K,py,sqrt_sq h.le,this]
    --> ⊢ r * (r * max (sin t) 0 * (rexp (-r ^ 2) * cos (a * (r * cos t) / r))) = …
    field_simp)
  --> B : ∫ (p : ℝ × ℝ), max p.2 0 * K a p.1 (p.2 ^ 2) = (∫ (r : ℝ) in Ioi 0, r ^ 2 * rexp (-r ^ 2)) * ∫ (t : ℝ) in Ioo (-π) π, max (sin t) 0 * cos (a * cos t)
  rw [ang,Measure.volume_eq_prod,integral_prod] at B
  --> B : ∫ (x : ℝ) (y : ℝ), max (x, y).2 0 * K a (x, y).1 ((x, y).2 ^ 2) = … * (2 * sinc a)
  · rw [Measure.volume_eq_prod,integral_prod]
    --> ⊢ ∫ (x : ℝ) (y : ℝ × ℝ), K a (x, y).1 ((x, y).2.1 ^ 2 + (x, y).2.2 ^ 2) = …
    · simp only [A] at B ⊢
      --> B : ∫ (x : ℝ) (y : ℝ), max y 0 * K a x (y ^ 2) = (∫ (r : ℝ) in Ioi 0, r ^ 2 * rexp (-r ^ 2)) * (2 * sinc a)
      --> ⊢ ∫ (x : ℝ), (∫ (r : ℝ), max r 0 * K a x (r ^ 2)) * ∫ (t : ℝ) in Ioo (-π) π, 1 = …
      rw [integral_mul_const,B]; /-> ⊢ … * (2 * sinc a) * ∫ (t : ℝ) in Ioo (-π) π, 1 = ((∫ (r : ℝ) in Ioi 0, r ^ 2 * rexp (-r ^ 2)) * 2 * ∫ (t : ℝ) in Ioo (-π) π, 1) * sinc a -/ ring
    --> ⊢ Integrable (fun p => K a p.1 (p.2.1 ^ 2 + p.2.2 ^ 2)) (volume.prod volume)
    refine bc ?_ (by fun_prop)
    --> ⊢ Integrable (fun p => rexp (-(p.1 ^ 2 + (p.2.1 ^ 2 + p.2.2 ^ 2)))) (volume.prod volume)
    simp only [neg_add,exp_add]
    --> ⊢ Integrable (fun p => rexp (-p.1 ^ 2) * (rexp (-p.2.1 ^ 2) * rexp (-p.2.2 ^ 2))) (volume.prod volume)
    exact g1.mul_prod (g1.mul_prod g1)
  --> B : ∫ (p : ℝ × ℝ), max p.2 0 * K a p.1 (p.2 ^ 2) ∂volume.prod volume = … * (2 * sinc a)
  --> ⊢ Integrable (fun p => max p.2 0 * K a p.1 (p.2 ^ 2)) (volume.prod volume)
  simp only [K,← mul_assoc]
  --> ⊢ Integrable (fun p => max p.2 0 * rexp (-(p.1 ^ 2 + p.2 ^ 2)) * cos (a * p.1 / √(p.1 ^ 2 + p.2 ^ 2))) (volume.prod volume)
  refine bc ((g1.mul_prod (integrable_mul_exp_neg_mul_sq one_pos).pos_part).congr (.of_forall fun p => ?_)) (by fun_prop)
  --> p : ℝ × ℝ  ⊢ (fun z => rexp (-z.1 ^ 2) * max (z.2 * rexp (-1 * z.2 ^ 2)) 0) p = (fun p => …) p
  have := max_mul_of_nonneg p.2 0 (exp_pos (-p.2^2)).le
  --> this : max p.2 0 * rexp (-p.2 ^ 2) = max (p.2 * rexp (-p.2 ^ 2)) (0 * rexp (-p.2 ^ 2))
  rw [zero_mul] at this
  --> this : max p.2 0 * rexp (-p.2 ^ 2) = max (p.2 * rexp (-p.2 ^ 2)) 0
  simp only [neg_mul,one_mul,← this,neg_add,exp_add]; /-> ⊢ rexp (-p.1 ^ 2) * (max p.2 0 * rexp (-p.2 ^ 2)) = max p.2 0 * (rexp (-p.1 ^ 2) * rexp (-p.2 ^ 2)) -/ ring
lemma rep : ∃ C, ∀ v : Space, ∫ u : Space, exp (-‖u‖^2)*cos (inner ℝ v u/‖u‖) = C*sinc ‖v‖ := …  -- left out, as it's proved elsewhere
lemma psd (x : Fin 38 → Space) : 0≤∑ i,∑ j,sinc ‖x i-x j‖ := …  -- left out, as it's proved elsewhere
lemma gv (S : Particles 38) (A) (h : ∀ p,S.IsState p → 0≤A p ∧ A p≤(1444:ℝ)) : 0≤S.groundValue A ∧ S.groundValue A≤1444 := …  -- left out, as it's proved elsewhere
lemma both : 0≤quantity ∧ quantity≤1444 := …  -- left out, as it's proved elsewhere
end
theorem main : Facts → Claim (0) ∧ ¬Claim (1444.000000001) :=
  fun _ => ⟨both.1,fun h => absurd (le_trans h both.2) (by norm_num)⟩
```
